# PO: electron repulsion: bounds proved in Lean

## Problem

I want rigorous lower and upper bounds on the electrons' repulsion energy in the ground state of PO with its nuclei 2.838 bohr apart. That is the mean of 1/rᵢⱼ summed over the pairs of electrons, in hartree. The Hamiltonian is the nonrelativistic Coulomb one, with fixed point nuclei, whose positions the Lean file below gives in bohr. If the lowest level is degenerate, I want the least value over its real wave functions.

## Result

The exact value is between 0 and 337.34331.

## The claim in Lean 4

```lean
import Mathlib

open MeasureTheory

abbrev Space := EuclideanSpace ℝ (Fin 3)

/-- `N` quantum particles: their masses, their potential energy, and a condition on their wave function. -/
structure Particles (N : ℕ) where
  mass : Fin N → ℝ
  potential : (Fin N → Space) → ℝ
  Allowed : ((Fin N → Space) → ℝ) → Prop

def Particles.IsState {N : ℕ} (S : Particles N) (ψ : (Fin N → Space) → ℝ) : Prop :=
  ContDiff ℝ (⊤ : ℕ∞) ψ ∧ HasCompactSupport ψ ∧ S.Allowed ψ ∧ ∫ x, ψ x ^ 2 = 1

noncomputable def kinetic {N : ℕ} (mass : Fin N → ℝ) (ψ : (Fin N → Space) → ℝ)
    (x : Fin N → Space) : ℝ :=
  ∑ i, ∑ k, fderiv ℝ ψ x (Pi.single i (EuclideanSpace.single k 1)) ^ 2 / (2 * mass i)

noncomputable def Particles.energy {N : ℕ} (S : Particles N) (ψ : (Fin N → Space) → ℝ) : ℝ :=
  ∫ x, (kinetic S.mass ψ x + S.potential x * ψ x ^ 2)

noncomputable def Particles.groundEnergy {N : ℕ} (S : Particles N) : ℝ :=
  sInf (S.energy '' {ψ | S.IsState ψ})

/-- The Pauli principle for electrons, of which the first `up` have spin up and the rest spin down. -/
def Pauli {N : ℕ} (up : ℕ) (ψ : (Fin N → Space) → ℝ) : Prop :=
  ∀ i j : Fin N, i ≠ j → (i.val < up ↔ j.val < up) → ∀ x, ψ (x ∘ Equiv.swap i j) = -ψ x

/-- The Coulomb energy of electrons at `x`, among nuclei given as (charge, position). -/
noncomputable def coulomb {N : ℕ} (nuclei : List (ℝ × Space)) (x : Fin N → Space) : ℝ :=
  ∑ i, ((∑ j ∈ Finset.Iio i, 1 / ‖x i - x j‖) - (nuclei.map fun n => n.1 / ‖x i - n.2‖).sum)

/-- The Coulomb repulsion of the nuclei, with each pair counted once. -/
noncomputable def nuclearRepulsion : List (ℝ × Space) → ℝ
  | [] => 0
  | n :: rest => (rest.map fun m => n.1 * m.1 / ‖n.2 - m.2‖).sum + nuclearRepulsion rest

/-- `N` electrons, `up` of them with spin up, among fixed nuclei. -/
noncomputable def molecule (N up : ℕ) (nuclei : List (ℝ × Space)) : Particles N where
  mass _ := 1
  potential x := coulomb nuclei x + nuclearRepulsion nuclei
  Allowed := Pauli up

/-- The same particles, with a further condition on their wave function. -/
def Particles.restrict {N : ℕ} (S : Particles N) (P : ((Fin N → Space) → ℝ) → Prop) : Particles N :=
  { S with Allowed := fun ψ => S.Allowed ψ ∧ P ψ }

/-- The same particles, with `V` added to their potential energy. -/
def Particles.perturb {N : ℕ} (S : Particles N) (V : (Fin N → Space) → ℝ) : Particles N :=
  { S with potential := fun x => S.potential x + V x }

/-- The energy levels, by the min-max principle. They are counted from 0, with multiplicity. -/
noncomputable def Particles.level {N : ℕ} (S : Particles N) (k : ℕ) : ℝ :=
  sInf {E | ∃ ψ : Fin (k + 1) → (Fin N → Space) → ℝ, ∀ c : Fin (k + 1) → ℝ, ∑ a, c a ^ 2 = 1 →
    S.IsState (∑ a, c a • ψ a) ∧ S.energy (∑ a, c a • ψ a) ≤ E}

noncomputable def mean {N : ℕ} (f ψ : (Fin N → Space) → ℝ) : ℝ :=
  ∫ x, f x * ψ x ^ 2

/-- The value of `A` in the ground state, or its least value if there are several: the lower limit of
`A ψ` as the energy of `ψ` tends to the lowest. -/
noncomputable def Particles.groundValue {N : ℕ} (S : Particles N) (A : ((Fin N → Space) → ℝ) → ℝ) : ℝ :=
  sSup {a | ∃ ε > 0, ∀ ψ, S.IsState ψ → S.energy ψ ≤ S.groundEnergy + ε → a ≤ A ψ}

/-- The sum of `g` of the distance over the pairs of electrons, with each pair counted once. -/
noncomputable def pairSum {N : ℕ} (g : ℝ → ℝ) (x : Fin N → Space) : ℝ :=
  ∑ i, ∑ j ∈ Finset.Iio i, g ‖x i - x j‖

noncomputable def nuclei : List (ℝ × Space) :=
  [(15, !₂[0, 0, -0.987]), (8, !₂[0, 0, 1.851])]

noncomputable def quantity : ℝ :=
  (molecule 23 12 nuclei).groundValue (mean (pairSum fun r => 1 / r))

def Claim (bound : ℝ) : Prop :=
  bound ≤ quantity
```

## Numerical facts

These assertions were checked in ball arithmetic. The proof assumes them, as the proposition `Facts` about exact real numbers, with their definitions in the namespace `Numerics`. A body of `...` stands for an array in the certificate.

```python
# Left out here: 64 repetitive lines, which define qm_gauss_derivative, qm_gauss_coefficient, qm_boys_down, qm_hermite_coulomb, qm_expansion, qm_product, qm_overlap, qm_slopes, qm_triple, ex, ce.

def ax(p:Nat)->Nat: ...
def ll(p:Nat,k:Nat)->Nat:
 return 1 if ax(p)==k else 0
def ZZ(a:Nat)->Real:
 return real(15) if a==0 else real(8)
@table(2,3)
def XX(a:Nat,k:Nat)->Real:
 return (-0.987 if a==0 else 1.851) if k==2 else real(0)
@table(60,60,3,3)
def EE(p:Nat,q:Nat,k:Nat,t:Nat)->Real:
 return qm_product(ex(p),XX(ce(p),k),ll(p,k),ex(q),XX(ce(q),k),ll(q,k),t)
@table(60,60,3)
def PC(p:Nat,q:Nat,k:Nat)->Real:
 return (ex(p)*XX(ce(p),k)+ex(q)*XX(ce(q),k))/(ex(p)+ex(q))
@table(60,60)
def SS(p:Nat,q:Nat)->Real:
 return qm_overlap(ex(p),XX(ce(p),0),ll(p,0),ex(q),XX(ce(q),0),ll(q,0))*qm_overlap(ex(p),XX(ce(p),1),ll(p,1),ex(q),XX(ce(q),1),ll(q,1))*qm_overlap(ex(p),XX(ce(p),2),ll(p,2),ex(q),XX(ce(q),2),ll(q,2))
@table(60,60)
def TT(p:Nat,q:Nat)->Real:
 return qm_slopes(ex(p),XX(ce(p),0),ll(p,0),ex(q),XX(ce(q),0),ll(q,0))*qm_overlap(ex(p),XX(ce(p),1),ll(p,1),ex(q),XX(ce(q),1),ll(q,1))*qm_overlap(ex(p),XX(ce(p),2),ll(p,2),ex(q),XX(ce(q),2),ll(q,2))+qm_overlap(ex(p),XX(ce(p),0),ll(p,0),ex(q),XX(ce(q),0),ll(q,0))*qm_slopes(ex(p),XX(ce(p),1),ll(p,1),ex(q),XX(ce(q),1),ll(q,1))*qm_overlap(ex(p),XX(ce(p),2),ll(p,2),ex(q),XX(ce(q),2),ll(q,2))+qm_overlap(ex(p),XX(ce(p),0),ll(p,0),ex(q),XX(ce(q),0),ll(q,0))*qm_overlap(ex(p),XX(ce(p),1),ll(p,1),ex(q),XX(ce(q),1),ll(q,1))*qm_slopes(ex(p),XX(ce(p),2),ll(p,2),ex(q),XX(ce(q),2),ll(q,2))
def VV(p:Nat,q:Nat,a:Nat)->Real:
 return 2*pi/(ex(p)+ex(q))*sum(EE(p,q,0,t0)*sum(EE(p,q,1,t1)*sum(EE(p,q,2,t2)*qm_hermite_coulomb((ex(p)+ex(q)),t0,t1,t2,PC(p,q,0)-XX(a,0),PC(p,q,1)-XX(a,1),PC(p,q,2)-XX(a,2)) for t2 in range(ll(p,2)+ll(q,2)+1)) for t1 in range(ll(p,1)+ll(q,1)+1)) for t0 in range(ll(p,0)+ll(q,0)+1))
def GG(p:Nat,q:Nat,r:Nat,s:Nat)->Real:
 return 2*pi**2*sqrt(pi/((ex(p)+ex(q))+(ex(r)+ex(s))))/((ex(p)+ex(q))*(ex(r)+ex(s)))*sum(EE(p,q,0,t0)*sum(EE(p,q,1,t1)*sum(EE(p,q,2,t2)*sum(EE(r,s,0,u0)*sum(EE(r,s,1,u1)*sum(EE(r,s,2,u2)*((-1)**(u0+u1+u2)*qm_hermite_coulomb((ex(p)+ex(q))*(ex(r)+ex(s))/((ex(p)+ex(q))+(ex(r)+ex(s))),t0+u0,t1+u1,t2+u2,PC(p,q,0)-PC(r,s,0),PC(p,q,1)-PC(r,s,1),PC(p,q,2)-PC(r,s,2))) for u2 in range(ll(r,2)+ll(s,2)+1)) for u1 in range(ll(r,1)+ll(s,1)+1)) for u0 in range(ll(r,0)+ll(s,0)+1)) for t2 in range(ll(p,2)+ll(q,2)+1)) for t1 in range(ll(p,1)+ll(q,1)+1)) for t0 in range(ll(p,0)+ll(q,0)+1))
def Ca(i:Nat,p:Nat)->Real: ...
@table(12,12)
def Wa(i:Nat,j:Nat)->Real:
 return 0 if j<i else sum(Ca(j,p)*sum(SS(p,q)*Ca(i,q) for q in range(60)) for p in range(60))-sum(Wa(k,j)*Wa(k,i)/Wa(k,k) for k in range(i))
@table(12,60)
def Ua(i:Nat,p:Nat)->Real:
 return (Ca(i,p)-sum(Wa(k,i)/sqrt(Wa(k,k))*Ua(k,p) for k in range(i)))/sqrt(Wa(i,i))
@table(60,60)
def Da(p:Nat,q:Nat)->Real:
 return sum(Ua(i,p)*Ua(i,q) for i in range(12))
def Cb(i:Nat,p:Nat)->Real: ...
@table(11,11)
def Wb(i:Nat,j:Nat)->Real:
 return 0 if j<i else sum(Cb(j,p)*sum(SS(p,q)*Cb(i,q) for q in range(60)) for p in range(60))-sum(Wb(k,j)*Wb(k,i)/Wb(k,k) for k in range(i))
@table(11,60)
def Ub(i:Nat,p:Nat)->Real:
 return (Cb(i,p)-sum(Wb(k,i)/sqrt(Wb(k,k))*Ub(k,p) for k in range(i)))/sqrt(Wb(i,i))
@table(60,60)
def Db(p:Nat,q:Nat)->Real:
 return sum(Ub(i,p)*Ub(i,q) for i in range(11))
assert all(0<ex(p) for p in range(60))
assert all(0<Wa(i,i) for i in range(12))
assert all(0<Wb(i,i) for i in range(11))
assert show(120/2.838+sum((Da(p,q)+Db(p,q))*(TT(p,q)/2-15*VV(p,q,0)-8*VV(p,q,1)) for p in range(60) for q in range(60))+sum(((Da(p,q)+Db(p,q))*(Da(r,s)+Db(r,s))-Da(p,s)*Da(q,r)-Db(p,s)*Db(q,r))*GG(p,q,r,s) for p in range(60) for q in range(60) for r in range(60) for s in range(60))/2)<-415.504
```

The certificate's arrays, by value or by size: ex: 60; ce: 60; ax: 60; Ca: 12 × 60; Cb: 11 × 60.

The calls to `show` printed:

```text
[-415.5075020436078704002042 +/- 4.36e-23]
```

## Proof

Comments that start with `-->` or `/->` are Lean's own output: what is new in the first goal and its hypotheses before the next tactic, apart from very long entries. In them, … is a subterm that hasn't changed since that goal or hypothesis was last shown.

```lean
-- Left out here: 1338 repetitive declarations (Config, unit, unitOf, …, add_spins).
section
noncomputable def e0:ℝ := 36707/2000
noncomputable def fP (z:ℝ):ℝ := 13963*z^4/100000 - 2707*z^3/4000 + 29607*z^2/20000 - 594369*z/400000 + 463597/320000
noncomputable def fQ (z:ℝ):ℝ := 9223*z^4/100000 + 2037*z^3/100000 + 35433*z^2/50000 - 165677*z/400000 + 452109/320000
noncomputable def fp (z:ℝ):ℝ := (z+0.987)*fP z
noncomputable def fq (z:ℝ):ℝ := (z-1.851)*(-fQ z)
noncomputable def dp (z:ℝ):ℝ := 13963*z^4/20000 - 53893519*z^3/25000000 + 9748773*z^2/4000000 - 496341*z/10000000 - 7145953/400000000
noncomputable def dq (z:ℝ):ℝ := -9223*z^4/20000 + 15034773*z^3/25000000 - 201286539*z^2/100000000 + 21574027*z/6250000 - 871804377/400000000
noncomputable def fD (z:ℝ):ℝ := fp z^2+fq z^2
noncomputable def FF (z a b:ℝ):ℝ := fD z*((e0-12.5)*fq z^2+(e0-8)*fp z^2-15*a*fP z^2-8*b*fQ z^2)-(dp z*fq z-fp z*dq z)^2/2
set_option maxHeartbeats 4000000 in
lemma pc0 (z:ℝ) (a:0≤(1:ℝ)) (b:z≤ -2) : 0<FF z (|z+0.987|) (|z-1.851|) := by
  have h (u v:ℝ) (_:0≤u) (_:0≤v) : (0:ℝ)<352345840468291620007/50000000000000000000000*u^(20:ℕ)+2280097695834818754964667/6250000000000000000000000*u^(19:ℕ)+225418997722462663628795203151/25000000000000000000000000000*u^(18:ℕ)+176568865969034065178064298977787/1250000000000000000000000000000*u^(17:ℕ)+3141699498263344029444643841854404687/2000000000000000000000000000000000*u^(16:ℕ)+32910564218029774533139162688435113881/2500000000000000000000000000000000*u^(15:ℕ)+269230953989806945487647166725290059977/3125000000000000000000000000000000*u^(14:ℕ)+22517753308288297664382848670955361667551/50000000000000000000000000000000000*u^(13:ℕ)+381499647766539611495336986673628188282383/200000000000000000000000000000000000*u^(12:ℕ)+1320671301882303513310551434089081030939693/200000000000000000000000000000000000*u^(11:ℕ)+3752764711148190698842568717765798249780773/200000000000000000000000000000000000*u^(10:ℕ)+35031815526447452275211334831521049202871999/800000000000000000000000000000000000*u^(9:ℕ)+535522407247789226023583326899304588106223249/6400000000000000000000000000000000000*u^(8:ℕ)+416048105005425984446217521459781229798390239/3200000000000000000000000000000000000*u^(7:ℕ)+259803569064762050328730209499156860158668283/1600000000000000000000000000000000000*u^(6:ℕ)+2049450952396176911614349490392831435248100357/12800000000000000000000000000000000000*u^(5:ℕ)+6211216133719516119367623420719276156711868843/51200000000000000000000000000000000000*u^(4:ℕ)+3467045577224961492345877129482348797141996087/51200000000000000000000000000000000000*u^(3:ℕ)+1331757579329370259749044044372546912018400763/51200000000000000000000000000000000000*u^(2:ℕ)+1249168230028837901569420278532933484464568369/204800000000000000000000000000000000000*u^(1:ℕ)+2206114308895025312503330579101163134497513663/3276800000000000000000000000000000000000 := by positivity
  rw [abs_of_nonpos (a:=z+0.987) (by linarith),abs_of_nonpos (a:=z-1.851) (by linarith)]
  --> ⊢ 0 < FF z (-(z + 0.987)) (-(z - 1.851))
  refine (h ((-2)-z) (0) (by linarith) (by linarith)).trans_eq ?_
  unfold FF fD fp fq dp dq fP fQ e0; ring
set_option maxHeartbeats 4000000 in
lemma pc1 (z:ℝ) (a:-2≤z) (b:z≤ -987/1000) : 0<FF z (|z+0.987|) (|z-1.851|) := by
  have h (u v:ℝ) (_:0≤u) (_:0≤v) : … (the rest is mostly numbers)
set_option maxHeartbeats 4000000 in
lemma pc2 (z:ℝ) (a:-987/1000≤z) (b:z≤ -111/400) : 0<FF z (|z+0.987|) (|z-1.851|) := by
  have h (u v:ℝ) (_:0≤u) (_:0≤v) : … (the rest is mostly numbers)
set_option maxHeartbeats 4000000 in
lemma pc3 (z:ℝ) (a:-111/400≤z) (b:z≤ 54/125) : 0<FF z (|z+0.987|) (|z-1.851|) := by
  have h (u v:ℝ) (_:0≤u) (_:0≤v) : … (the rest is mostly numbers)
set_option maxHeartbeats 4000000 in
lemma pc4 (z:ℝ) (a:54/125≤z) (b:z≤ 3147/4000) : 0<FF z (|z+0.987|) (|z-1.851|) := by
  have h (u v:ℝ) (_:0≤u) (_:0≤v) : … (the rest is mostly numbers)
set_option maxHeartbeats 4000000 in
lemma pc5 (z:ℝ) (a:3147/4000≤z) (b:z≤ 2283/2000) : 0<FF z (|z+0.987|) (|z-1.851|) := by
  have h (u v:ℝ) (_:0≤u) (_:0≤v) : … (the rest is mostly numbers)
set_option maxHeartbeats 4000000 in
lemma pc6 (z:ℝ) (a:2283/2000≤z) (b:z≤ 1851/1000) : 0<FF z (|z+0.987|) (|z-1.851|) := by
  have h (u v:ℝ) (_:0≤u) (_:0≤v) : … (the rest is mostly numbers)
set_option maxHeartbeats 4000000 in
lemma pc7 (z:ℝ) (a:1851/1000≤z) (b:z≤ 5851/2000) : 0<FF z (|z+0.987|) (|z-1.851|) := by
  have h (u v:ℝ) (_:0≤u) (_:0≤v) : … (the rest is mostly numbers)
set_option maxHeartbeats 4000000 in
lemma pc8 (z:ℝ) (a:5851/2000≤z) (b:z≤ 4) : 0<FF z (|z+0.987|) (|z-1.851|) := by
  have h (u v:ℝ) (_:0≤u) (_:0≤v) : … (the rest is mostly numbers)
set_option maxHeartbeats 4000000 in
lemma pc9 (z:ℝ) (a:4≤z) (b:0≤(1:ℝ)) : 0<FF z (|z+0.987|) (|z-1.851|) := by
  have h (u v:ℝ) (_:0≤u) (_:0≤v) : (0:ℝ)<352345840468291620007/50000000000000000000000*u^(20:ℕ)+2878902136093343174390333/6250000000000000000000000*u^(19:ℕ)+359268154674411439340302051151/25000000000000000000000000000*u^(18:ℕ)+355747570259960240474267886287613/1250000000000000000000000000000*u^(17:ℕ)+8026822470763075302661148723153406287/2000000000000000000000000000000000*u^(16:ℕ)+107120344819182016709454361642787944559/2500000000000000000000000000000000*u^(15:ℕ)+2246273026631939234333821710303680221229/6250000000000000000000000000000000*u^(14:ℕ)+121277232134486903934540560643430044625937/50000000000000000000000000000000000*u^(13:ℕ)+2675422619270294032860911593125478576153799/200000000000000000000000000000000000*u^(12:ℕ)+12176423087917861651922223394563724574546923/200000000000000000000000000000000000*u^(11:ℕ)+45977053748550655589156898240379247516161187/200000000000000000000000000000000000*u^(10:ℕ)+115403950496941118134395827115434883572415117/160000000000000000000000000000000000*u^(9:ℕ)+12010191198386328527858668503328101262306750273/6400000000000000000000000000000000000*u^(8:ℕ)+12880367388719275573665356246698580283404472569/3200000000000000000000000000000000000*u^(7:ℕ)+2817762641300891963264763719290632603769049687/400000000000000000000000000000000000*u^(6:ℕ)+126699878457891358661115169845671655993666734251/12800000000000000000000000000000000000*u^(5:ℕ)+111589726400080986988425867973385084176361876343/10240000000000000000000000000000000000*u^(4:ℕ)+463435986122011059544445295889696804668833838001/51200000000000000000000000000000000000*u^(3:ℕ)+54589897316701872820630390515271599386529866753/10240000000000000000000000000000000000*u^(2:ℕ)+406127611163008411209628462270694044800427633871/204800000000000000000000000000000000000*u^(1:ℕ)+1146841190177405130562378548634136992732639196383/3276800000000000000000000000000000000000 := by positivity
  rw [abs_of_nonneg (a:=z+0.987) (by linarith),abs_of_nonneg (a:=z-1.851) (by linarith)]
  --> ⊢ 0 < FF z (z + 0.987) (z - 1.851)
  refine (h (z-(4)) (0) (by linarith) (by linarith)).trans_eq ?_
  unfold FF fD fp fq dp dq fP fQ e0; ring
lemma Fpos (z:ℝ) : 0<FF z (|z+0.987|) (|z-1.851|) := by
  rcases le_total z (-2) with h0|h0
  --> h0 : z ≤ -2
  · exact pc0 z (by linarith) (by linarith)
  --> h0 : -2 ≤ z
  rcases le_total z (-987/1000) with h1|h1
  --> h1 : z ≤ -987 / 1000
  · exact pc1 z (by linarith) (by linarith)
  --> h1 : -987 / 1000 ≤ z
  rcases le_total z (-111/400) with h2|h2
  --> h2 : z ≤ -111 / 400
  · exact pc2 z (by linarith) (by linarith)
  --> h2 : -111 / 400 ≤ z
  rcases le_total z (54/125) with h3|h3
  --> h3 : z ≤ 54 / 125
  · exact pc3 z (by linarith) (by linarith)
  --> h3 : 54 / 125 ≤ z
  rcases le_total z (3147/4000) with h4|h4
  --> h4 : z ≤ 3147 / 4000
  · exact pc4 z (by linarith) (by linarith)
  --> h4 : 3147 / 4000 ≤ z
  rcases le_total z (2283/2000) with h5|h5
  --> h5 : z ≤ 2283 / 2000
  · exact pc5 z (by linarith) (by linarith)
  --> h5 : 2283 / 2000 ≤ z
  rcases le_total z (1851/1000) with h6|h6
  --> h6 : z ≤ 1851 / 1000
  · exact pc6 z (by linarith) (by linarith)
  --> h6 : 1851 / 1000 ≤ z
  rcases le_total z (5851/2000) with h7|h7
  --> h7 : z ≤ 5851 / 2000
  · exact pc7 z (by linarith) (by linarith)
  --> h7 : 5851 / 2000 ≤ z
  rcases le_total z (4) with h8|h8
  --> h8 : z ≤ 4
  · exact pc8 z (by linarith) (by linarith)
  --> h8 : 4 ≤ z
  · exact pc9 z (by linarith) (by linarith)
end

-- Module Up
def Up.Facts : Prop :=
  (∀ «p» : ℕ, «p» < (60 : ℕ) → ((0 : ℝ) < (Numerics.«ex» «p»))) ∧
  (∀ «i» : ℕ, «i» < (12 : ℕ) → ((0 : ℝ) < (Numerics.«Wa» «i» «i»))) ∧
  (∀ «i» : ℕ, «i» < (11 : ℕ) → ((0 : ℝ) < (Numerics.«Wb» «i» «i»))) ∧
  ((((((120 : ℝ) / (2.838 : ℝ)) + (∑ «p» ∈ Finset.range (60 : ℕ), (∑ … (the rest restates the numerics in Lean)
section
section
open QM Numerics
noncomputable def cen (a:ℕ) : Space := .toLp 2 fun k => XX a k
noncomputable def pot (y:Space) : ℝ := -15*(1/‖y-cen 0‖)-8*(1/‖y-cen 1‖)
lemma nuc : nuclei=[(15,cen 0),(8,cen 1)] := by
  simp only [nuclei,cen]
  --> ⊢ [(15, !₂[0, 0, -0.987]), (8, !₂[0, 0, 1.851])] = [(15, WithLp.toLp 2 fun k => XX 0 ↑k), (8, WithLp.toLp 2 fun k => XX 1 ↑k)]
  congr <;> ext k <;> fin_cases k <;> simp [XX]
lemma pote (y:Space) : -(nuclei.map fun n => n.1/‖y-n.2‖).sum=pot y := by
  simp [nuc,pot]; /-> ⊢ -(8 / ‖y - cen 1‖) + -(15 / ‖y - cen 0‖) = -(15 * ‖y - cen 0‖⁻¹) - 8 * ‖y - cen 1‖⁻¹ -/ ring
lemma nr : nuclearRepulsion nuclei=120/2.838 := by
  simp [nuclearRepulsion,nuclei,EuclideanSpace.norm_eq,Fin.sum_univ_three,Real.sqrt_sq_eq_abs]
  --> ⊢ 15 * 8 / |-0.987 - 1.851| = 120 / 2.838
  norm_num
noncomputable def bas (p:ℕ) := gto (ex p) (cen (ce p)) fun k => ll p k
lemma upp (h:Up.Facts) : (molecule 23 12 nuclei).groundEnergy < -415.504 := by
  obtain ⟨h0,h1,h2,h3,-⟩ := h
  --> h0 : ∀ p < 60, 0 < ex p;  h1 : ∀ i < 12, 0 < Wa i i;  h2 : ∀ i < 11, 0 < Wb i i
  --> h3 : 120 / 2.838 + ∑ p ∈ Finset.range 60, ∑ q ∈ Finset.range 60, (Da p q + Db p q) * (TT p q / 2 - 15 * VV p q 0 - 8 * VV p q 1) + (∑ p ∈ Finset.range 60, ∑ q ∈ Finset.range 60, ∑ r ∈ Finset.range 60, ∑ s ∈ Finset.range 60, ((Da p q + Db p q) * (Da r s + Db r s) - Da p s * Da q r - Db p s * Db q r) * GG p q r s) / 2 < -415.504
  have e : ∀p<60,0<ex p := fun p hp => h0 p (by simpa using hp)
  have t : ∀p<60,Trial (bas p) := fun p hp => by have := e p hp; unfold bas; /-> p : ℕ;  hp : p < 60;  this : 0 < ex p  ⊢ Trial (gto (ex p) (cen (ce p)) fun k => ll p ↑k) -/ fun_prop (disch:=assumption)
  have ee := fun p hp q hq => add_pos (e p hp) (e q hq)
  --> ee : ∀ p < 60, ∀ q < 60, 0 < ex p + ex q
  have s : ∀p<60,∀q<60,∫ y,bas p y*bas q y=SS p q := fun p hp q hq => by
    --> p : ℕ;  hp : p < 60;  q : ℕ;  hq : q < 60  ⊢ ∫ (y : Space), bas p y * bas q y = SS p q
    unfold bas; rw [gto_overlap (ee p hp q hq),Fin.prod_univ_three]; /-> ⊢ qm_overlap (ex p) ((cen (ce p)).ofLp 0) (ll p ↑0) (ex q) ((cen (ce q)).ofLp 0) (ll q ↑0) * qm_overlap (ex p) ((cen (ce p)).ofLp 1) (ll p ↑1) (ex q) ((cen (ce q)).ofLp 1) (ll q ↑1) * qm_overlap (ex p) ((cen (ce p)).ofLp 2) (ll p ↑2) (ex q) ((cen (ce q)).ofLp 2) (ll q ↑2) = SS p q -/ rfl
  have a := orbitals_of_gramSchmidt (n:=12) t SS Ca Wa (U:=Ua) s (fun j _ i h => by rw [Wa]; simp [h.not_gt,← Finset.sum_attach (Finset.range i)]) (fun i p => by rw [Ua]) (fun p hp => h1 p (by simpa using hp))
  --> a : Orbitals 12 (combine 60 bas Ua)
  have b := orbitals_of_gramSchmidt (n:=11) t SS Cb Wb (U:=Ub) s (fun j _ i h => by rw [Wb]; simp [h.not_gt,← Finset.sum_attach (Finset.range i)]) (fun i p => by rw [Ub]) (fun p hp => h2 p (by simpa using hp))
  --> b : Orbitals 11 (combine 60 bas Ub)
  obtain ⟨x,y,z⟩ := occupy_spec (N:=23) a b rfl
  --> x : Trial (occupy 23 12 (combine 60 bas Ua) (combine 60 bas Ub))
  --> y : Pauli 12 (occupy 23 12 (combine 60 bas Ua) (combine 60 bas Ub))
  --> z : ∫ (x : Config 23), occupy 23 12 (combine 60 bas Ua) (combine 60 bas Ub) x ^ 2 = 1
  refine (regular_molecule _ _ _).groundEnergy_lt ((smoothable_pauli 12).admits x y) ?_
  --> ⊢ (molecule 23 12 nuclei).energy (occupy 23 12 (combine 60 bas Ua) (combine 60 bas Ub)) < -415.504 * ∫ (x : Config 23), occupy 23 12 (combine 60 bas Ua) (combine 60 bas Ub) x ^ 2
  rw [z,mul_one,←form_self,(elements_molecule 23 12 nuclei).density (P:=Da) (Q:=Db) t a b rfl (fun _ _=>rfl) (fun _ _=>rfl),nr]
  refine lt_of_eq_of_lt ?_ h3
  have sc {f g:ℕ→ℝ} (h:∀p<60,f p=g p) : ∑ p∈Finset.range 60,f p=∑ p∈Finset.range 60,g p := Finset.sum_congr rfl fun p hp=>h p (Finset.mem_range.1 hp)
  refine congrArg₂ _ (congrArg _ (sc fun p hp=>sc fun q hq=>congrArg _ ?_)) (congrArg (·/(2:ℝ)) (sc fun p hp=>sc fun q hq=>sc fun r hr=>sc fun s hs=>congrArg _ ?_))
  --> p : ℕ;  hp : p < 60;  q : ℕ;  hq : q < 60
  --> ⊢ form₁ (fun y => -(List.map (fun n => n.1 / ‖y - n.2‖) nuclei).sum) (bas p) (bas q) = TT p q / 2 - 15 * VV p q 0 - 8 * VV p q 1
  · have tp := t p hp
    --> tp : Trial (bas p)
    have tq := t q hq
    --> tq : Trial (bas q)
    have v (a) : ∫ x,1/‖x-cen a‖*(bas p x*bas q x)=VV p q a := by
      unfold bas; rw [gto_coulomb (ee p hp q hq)]; simp only [hermiteCoulomb_eq]; /-> ⊢ (2 * Real.pi / (ex p + ex q) * hermiteSum (ex p) (cen (ce p)) (fun k => ll p ↑k) (ex q) (cen (ce q)) (fun k => ll q ↑k) fun t => qm_hermite_coulomb (ex p + ex q) (t 0) (t 1) (t 2) ((productCentre (ex p) (cen (ce p)) (ex q) (cen (ce q)) - cen a).ofLp 0) ((productCentre (ex p) (cen (ce p)) (ex q) (cen (ce q)) - cen a).ofLp 1) ((productCentre (ex p) (cen (ce p)) (ex q) (cen (ce q)) - cen a).ofLp 2)) = VV p q a -/ rfl
    have k : ∑ k,∫ x,pd (unit k) (bas p) x*pd (unit k) (bas q) x=TT p q := by
      simp only [bas,gto_slopes (ee p hp q hq),Fin.sum_univ_three,Fin.prod_univ_three]; rfl
    simp only [pote,pot]
    --> ⊢ form₁ (fun y => -15 * (1 / ‖y - cen 0‖) - 8 * (1 / ‖y - cen 1‖)) (bas p) (bas q) = …
    rw [form₁_eq (by fun_prop) tp tq]
    --> ⊢ ∑ k, (∫ (x : Space), pd (unit k) (bas p) x * pd (unit k) (bas q) x) / 2 + ∫ (x : Space), (-15 * (1 / ‖x - cen 0‖) - 8 * (1 / ‖x - cen 1‖)) * (bas p x * bas q x) = …
    simp only [sub_mul,mul_assoc]
    --> ⊢ … + ∫ (x : Space), -15 * (1 / ‖x - cen 0‖ * (bas p x * bas q x)) - 8 * (1 / ‖x - cen 1‖ * (bas p x * bas q x)) = …
    rw [integral_sub (by fun_prop) (by fun_prop)]
    --> ⊢ … + ((∫ (a : Space), -15 * (1 / ‖a - cen 0‖ * (bas p a * bas q a))) - ∫ (a : Space), 8 * (1 / ‖a - cen 1‖ * (bas p a * bas q a))) = …
    simp only [integral_const_mul,v,←Finset.sum_div,k]; /-> ⊢ TT p q / 2 + (-15 * VV p q 0 - 8 * VV p q 1) = TT p q / 2 - 15 * VV p q 0 - 8 * VV p q 1 -/ ring
  --> p : ℕ;  hp : p < 60;  q : ℕ;  hq : q < 60;  r : ℕ;  hr : r < 60;  s : ℕ;  hs : s < 60
  --> ⊢ ∫ (y : Space) (z : Space), (bas p * bas q) y * (bas r * bas s) z / ‖y - z‖ = GG p q r s
  · unfold bas; simp only [Pi.mul_apply]
    --> ⊢ ∫ (y : Space) (z : Space), gto (ex p) (cen (ce p)) (fun k => ll p ↑k) y * gto (ex q) (cen (ce q)) (fun k => ll q ↑k) y * (gto (ex r) (cen (ce r)) (fun k => ll r ↑k) z * gto (ex s) (cen (ce s)) (fun k => ll s ↑k) z) / ‖y - z‖ = GG p q r s
    rw [gto_repulsion (ee p hp q hq) (ee r hr s hs)]; simp only [hermiteCoulomb_eq]; rfl
end
end

-- Module Lo
section
section
open QM
lemma Dpos (z) : 0<fD z := by
  refine lt_of_le_of_ne (by unfold fD; positivity) fun h=>?_
  --> h : 0 = fD z  ⊢ False
  have := Fpos z
  --> this : 0 < FF z |z + 0.987| |z - 1.851|
  rw [FF,←h,zero_mul] at this
  --> this : 0 < 0 - (dp z * fq z - fp z * dq z) ^ 2 / 2
  linarith [sq_nonneg (dp z*fq z-fp z*dq z)]
noncomputable def cc (z:ℝ) := fq z/√(fD z)
noncomputable def ss (z:ℝ) := fp z/√(fD z)
noncomputable def ww (z:ℝ) := (dp z*fq z-fp z*dq z)/fD z
lemma cs (z) : cc z^2+ss z^2=1 := by
  simp only [cc,ss,div_pow,Real.sq_sqrt (Dpos z).le]
  --> ⊢ fq z ^ 2 / fD z + fp z ^ 2 / fD z = 1
  rw [←add_div,add_comm]; /-> ⊢ (fp z ^ 2 + fq z ^ 2) / fD z = 1 -/ exact div_self (Dpos z).ne'
lemma rn (z) : √(fD z)≠0 := (Real.sqrt_pos.2 (Dpos z)).ne'
lemma smo : ContDiff ℝ (⊤:ℕ∞) cc ∧ ContDiff ℝ (⊤:ℕ∞) ss := by
  have h : ContDiff ℝ (⊤:ℕ∞) fun z=>√(fD z) := ContDiff.sqrt (by unfold fD fp fq fP fQ; fun_prop) fun z=>(Dpos z).ne'
  exact ⟨ContDiff.div (by unfold fq fQ; fun_prop) h rn,ContDiff.div (by unfold fp fP; fun_prop) h rn⟩
lemma der (z) : HasDerivAt cc (-ss z*ww z) z ∧ HasDerivAt ss (cc z*ww z) z := by
  have k {f:ℝ→ℝ} {d} (h:DifferentiableAt ℝ f z) (e:deriv f z=d) : HasDerivAt f d z := e ▸ h.hasDerivAt
  obtain ⟨p,q⟩ : HasDerivAt fp (dp z) z ∧ HasDerivAt fq (dq z) z := by
    unfold fp fq fP fQ dp dq
    constructor <;> refine k (by fun_prop) ?_ <;>
      simp (disch:=fun_prop) only [deriv_fun_mul,deriv_fun_add,deriv_fun_sub,deriv_div_const,deriv.fun_neg,deriv_const,deriv_id'',deriv_pow_field] <;> norm_num <;> ring
  have d : HasDerivAt fD (2*fp z*dp z+2*fq z*dq z) z := ((p.pow 2).add (q.pow 2)).congr_deriv (by simp)
  have r := d.sqrt (Dpos z).ne'
  --> r : HasDerivAt (fun y => √(fD y)) ((2 * fp z * dp z + 2 * fq z * dq z) / (2 * √(fD z))) z
  have n := rn z
  --> n : √(fD z) ≠ 0
  have m := (Dpos z).ne'
  --> m : fD z ≠ 0
  refine ⟨(q.div r n).congr_deriv ?_,(p.div r n).congr_deriv ?_⟩ <;>
  · simp only [cc,ss,ww]; field_simp; simp only [Real.sq_sqrt (Dpos z).le]; unfold fD; ring
lemma pw (x:Space) : ww (x 2)^2/2 ≤ cc (x 2)^2*(e0-12.5-8/‖x-cen 1‖)+ss (x 2)^2*(e0-8-15/‖x-cen 0‖) := by
  have k (a) : (x 2-cen a 2)^2/‖x-cen a‖≤|x 2-cen a 2| := by
    apply div_le_of_le_mul₀ (norm_nonneg _) (abs_nonneg _)
    --> ⊢ (x.ofLp 2 - (cen a).ofLp 2) ^ 2 ≤ |x.ofLp 2 - (cen a).ofLp 2| * ‖x - cen a‖
    rw [←sq_abs,sq]; gcongr; /-> ⊢ |x.ofLp 2 - (cen a).ofLp 2| ≤ ‖x - cen a‖ -/ exact PiLp.norm_apply_le (x-cen a) 2
  have a := mul_le_mul_of_nonneg_right (k 0) (sq_nonneg (fP (x 2)))
  --> a : (x.ofLp 2 - (cen 0).ofLp 2) ^ 2 / ‖x - cen 0‖ * fP (x.ofLp 2) ^ 2 ≤ |x.ofLp 2 - (cen 0).ofLp 2| * fP (x.ofLp 2) ^ 2
  have b := mul_le_mul_of_nonneg_right (k 1) (sq_nonneg (fQ (x 2)))
  --> b : (x.ofLp 2 - (cen 1).ofLp 2) ^ 2 / ‖x - cen 1‖ * fQ (x.ofLp 2) ^ 2 ≤ |x.ofLp 2 - (cen 1).ofLp 2| * fQ (x.ofLp 2) ^ 2
  rw [show cen 0 2= -0.987 from rfl,sub_neg_eq_add] at a
  --> a : (x.ofLp 2 + 0.987) ^ 2 / ‖x - cen 0‖ * fP (x.ofLp 2) ^ 2 ≤ |x.ofLp 2 + 0.987| * fP (x.ofLp 2) ^ 2
  rw [show cen 1 2=1.851 from rfl] at b
  --> b : (x.ofLp 2 - 1.851) ^ 2 / ‖x - cen 1‖ * fQ (x.ofLp 2) ^ 2 ≤ |x.ofLp 2 - 1.851| * fQ (x.ofLp 2) ^ 2
  generalize x 2=z at *
  --> z : ℝ;  k : ∀ (a : ℕ), (z - (cen a).ofLp 2) ^ 2 / ‖x - cen a‖ ≤ |z - (cen a).ofLp 2|
  --> a : (z + 0.987) ^ 2 / ‖x - cen 0‖ * fP z ^ 2 ≤ |z + 0.987| * fP z ^ 2
  --> b : (z - 1.851) ^ 2 / ‖x - cen 1‖ * fQ z ^ 2 ≤ |z - 1.851| * fQ z ^ 2
  --> ⊢ ww z ^ 2 / 2 ≤ cc z ^ 2 * (e0 - 12.5 - 8 / ‖x - cen 1‖) + ss z ^ 2 * (e0 - 8 - 15 / ‖x - cen 0‖)
  have d := Dpos z
  --> d : 0 < fD z
  have f := (div_le_iff₀' d).2 (sub_pos.1 (Fpos z)).le
  --> f : (dp z * fq z - fp z * dq z) ^ 2 / 2 / fD z ≤ (e0 - 12.5) * fq z ^ 2 + (e0 - 8) * fp z ^ 2 - 15 * |z + 0.987| * fP z ^ 2 - 8 * |z - 1.851| * fQ z ^ 2
  have g : (dp z*fq z-fp z*dq z)^2/2/fD z≤fq z^2*(e0-12.5-8/‖x-cen 1‖)+fp z^2*(e0-8-15/‖x-cen 0‖) := by
    refine f.trans ?_
    --> ⊢ (e0 - 12.5) * fq z ^ 2 + (e0 - 8) * fp z ^ 2 - 15 * |z + 0.987| * fP z ^ 2 - 8 * |z - 1.851| * fQ z ^ 2 ≤ …
    unfold fp fq; /-> ⊢ (e0 - 12.5) * ((z - 1.851) * -fQ z) ^ 2 + (e0 - 8) * ((z + 0.987) * fP z) ^ 2 - 15 * |z + 0.987| * fP z ^ 2 - 8 * |z - 1.851| * fQ z ^ 2 ≤ ((z - 1.851) * -fQ z) ^ 2 * (e0 - 12.5 - 8 / ‖x - cen 1‖) + ((z + 0.987) * fP z) ^ 2 * (e0 - 8 - 15 / ‖x - cen 0‖) -/ linear_combination 15*a+8*b
  simp only [cc,ss,ww,div_pow,Real.sq_sqrt d.le]
  --> ⊢ (dp z * fq z - fp z * dq z) ^ 2 / fD z ^ 2 / 2 ≤ fq z ^ 2 / fD z * (e0 - 12.5 - 8 / ‖x - cen 1‖) + fp z ^ 2 / fD z * (e0 - 8 - 15 / ‖x - cen 0‖)
  linear_combination div_le_div_of_nonneg_right g d.le
lemma tm {c:ℝ→ℝ} (h:ContDiff ℝ (⊤:ℕ∞) c) {u:Space→ℝ} (t:Test u) : Test fun x:Space=>c (x 2)*u x :=
  ⟨(h.comp (by fun_prop)).mul t.smooth,t.compact.mul_left⟩
lemma ims {u:Space→ℝ} (t:Test u) (f g:Space→ℝ) (hf:f=fun x=>cc (x 2)*u x) (hg:g=fun x=>ss (x 2)*u x) :
    form₁ (fun x=> -15/‖x-cen 0‖) f f+form₁ (fun x=> -8/‖x-cen 1‖) g g+12.5*(∫ x,f x^2)+8*(∫ x,g x^2)≤form₁ pot u u+e0*∫ x,u x^2 := by
  have a : Test f := hf ▸ tm smo.1 t
  have b : Test g := hg ▸ tm smo.2 t
  simp only [form₁,pot,←integral_const_mul]
  --> ⊢ (((∫ (x : Space), ∑ k, pd (unit k) f x * pd (unit k) f x / 2 + -15 / ‖x - cen 0‖ * (f x * f x)) + ∫ (x : Space), ∑ k, pd (unit k) g x * pd (unit k) g x / 2 + -8 / ‖x - cen 1‖ * (g x * g x)) + ∫ (a : Space), 12.5 * f a ^ 2) + ∫ (a : Space), 8 * g a ^ 2 ≤ (∫ (x : Space), ∑ k, pd (unit k) u x * pd (unit k) u x / 2 + (-15 * (1 / ‖x - cen 0‖) - 8 * (1 / ‖x - cen 1‖)) * (u x * u x)) + ∫ (a : Space), e0 * u a ^ 2
  iterate 4 rw [←integral_add (by fun_prop) (by fun_prop)]
  --> ⊢ ∫ (a : Space), ∑ k, pd (unit k) f a * pd (unit k) f a / 2 + -15 / ‖a - cen 0‖ * (f a * f a) + (∑ k, pd (unit k) g a * pd (unit k) g a / 2 + -8 / ‖a - cen 1‖ * (g a * g a)) + 12.5 * f a ^ 2 + 8 * g a ^ 2 ≤ ∫ (a : Space), ∑ k, pd (unit k) u a * pd (unit k) u a / 2 + (-15 * (1 / ‖a - cen 0‖) - 8 * (1 / ‖a - cen 1‖)) * (u a * u a) + e0 * u a ^ 2
  refine integral_mono (by fun_prop) (by fun_prop) fun x=>?_
  --> x : Space
  --> ⊢ ∑ k, pd (unit k) f x * pd (unit k) f x / 2 + -15 / ‖x - cen 0‖ * (f x * f x) + (∑ k, pd (unit k) g x * pd (unit k) g x / 2 + -8 / ‖x - cen 1‖ * (g x * g x)) + 12.5 * f x ^ 2 + 8 * g x ^ 2 ≤ ∑ k, pd (unit k) u x * pd (unit k) u x / 2 + (-15 * (1 / ‖x - cen 0‖) - 8 * (1 / ‖x - cen 1‖)) * (u x * u x) + e0 * u x ^ 2
  have k {c d} (h:HasDerivAt c d (x 2)) (k) : pd (unit k) (fun y:Space=>c (y 2)*u y) x=d*(unit k 2)*u x+c (x 2)*pd (unit k) u x := by
    have e : HasFDerivAt (fun y:Space=>y 2) _ x := (EuclideanSpace.proj (𝕜:=ℝ) (2:Fin 3)).hasFDerivAt
    --> e : HasFDerivAt (fun y => y.ofLp 2) (EuclideanSpace.proj 2) x
    rw [pd_mul (f:=fun y:Space=>c (y 2)) (h.differentiableAt.comp x e.differentiableAt) (t.smooth.differentiable (by simp) x),pd_comp (f:=fun y:Space=>y 2) h e.differentiableAt,pd,e.fderiv]; /-> ⊢ d * (EuclideanSpace.proj 2) (unit k) * u x + c (x.ofLp 2) * pd (unit k) u x = … -/ rfl
  simp only [hf,hg,k (der _).1,k (der _).2,Fin.sum_univ_three,show unit 0 2=0 by simp [unit],show unit 1 2=0 by simp [unit],show unit 2 2=1 by simp [unit]]
  linear_combination mul_le_mul_of_nonneg_right (pw x) (sq_nonneg (u x))+((pd (unit 0) u x^2+pd (unit 1) u x^2+pd (unit 2) u x^2)/2+u x^2*(ww (x 2)^2/2+e0-15/‖x-cen 0‖-8/‖x-cen 1‖))*cs (x 2)
noncomputable def orb (c:ℝ→ℝ) (Z:ℝ) (a:ℕ) (q:ℕ×ℤ×ℕ) (x:Space) := hydrogenState Z q (x-cen a)*c (x 2)
lemma orbs {c:ℝ→ℝ} {Z a q n} (h:Continuous c) (b:∀z,c z^2≤1) (z:0<Z) (m:q∈hydrogenShells n) : Rapid (orb c Z a q) ∧ ∫ x,orb c Z a q x^2≤1 := by
  have t := trial_hydrogenState z m
  --> t : Trial (hydrogenState Z q)
  have r : Rapid fun x=>hydrogenState Z q (x-cen a) := by fun_prop
  have o : Rapid (orb c Z a q) := by
    refine ⟨r.measurable.mul (by fun_prop),fun n=>(r.decay n).imp fun C H x=>le_trans ?_ (H x)⟩
    --> m : q ∈ hydrogenShells n✝;  C : ℝ
    --> H : ∀ (x : Space), (1 + ‖x‖) ^ n * |hydrogenState Z q (x - cen a)| ≤ C;  x : Space
    --> ⊢ (1 + ‖x‖) ^ n * |orb c Z a q x| ≤ (1 + ‖x‖) ^ n * |hydrogenState Z q (x - cen a)|
    rw [orb,abs_mul]
    --> ⊢ (1 + ‖x‖) ^ n * (|hydrogenState Z q (x - cen a)| * |c (x.ofLp 2)|) ≤ …
    exact mul_le_mul_of_nonneg_left (mul_le_of_le_one_right (abs_nonneg _) ((sq_le_one_iff_abs_le_one _).1 (b _))) (by positivity)
  have e : ∫ x,hydrogenState Z q (x-cen a)^2=1 := by
    rw [integral_sub_right_eq_self (fun x=>hydrogenState Z q x^2)]; /-> ⊢ ∫ (x : Space), hydrogenState Z q x ^ 2 ∂volume = 1 -/ simpa [sq] using hydrogenState_orthonormal z m m
  refine ⟨o,le_of_le_of_eq (integral_mono o.memLp.integrable_sq r.memLp.integrable_sq fun x=>?_) e⟩
  --> x : Space  ⊢ orb c Z a q x ^ 2 ≤ hydrogenState Z q (x - cen a) ^ 2
  simp only [orb,mul_pow]; /-> ⊢ hydrogenState Z q (x - cen a) ^ 2 * c (x.ofLp 2) ^ 2 ≤ hydrogenState Z q (x - cen a) ^ 2 -/ exact mul_le_of_le_one_right (sq_nonneg _) (b _)
lemma fil {ψ:Config 23→ℝ} (p:Pauli 12 ψ) (t:Test ψ) (n:∫ x,ψ x^2=1) (s) : spinCount 23 12 s*(-e0)-186.5≤∑ i with spin 12 i=s,((∫ x,gradSqOf i ψ x)/2+∫ x,pot (x i)*ψ x^2) := by
  let T := (hydrogenShells 2).disjSum (hydrogenShells 1)
  let v (Z n) (q:ℕ×ℤ×ℕ) := bohrLevel Z n-bohrLevel Z (q.2.2+q.1)
  let w := Sum.elim (v 15 2) (v 8 1)
  let f := Sum.elim (orb cc 15 0) (orb ss 8 1)
  have o : ∀a∈T,Rapid (f a) ∧ ∫ x,f a x^2≤1 := by
    rintro (a|a) h
    --> a : ℕ × ℤ × ℕ;  h : Sum.inl a ∈ T  ⊢ Rapid (f (Sum.inl a)) ∧ ∫ (x : Space), f (Sum.inl a) x ^ 2 ≤ 1
    · exact orbs smo.1.continuous (fun z=>by nlinarith [cs z]) (by norm_num) (Finset.inl_mem_disjSum.1 h)
    --> a : ℕ × ℤ × ℕ;  h : Sum.inr a ∈ T  ⊢ Rapid (f (Sum.inr a)) ∧ ∫ (x : Space), f (Sum.inr a) x ^ 2 ≤ 1
    · exact orbs smo.2.continuous (fun z=>by nlinarith [cs z]) (by norm_num) (Finset.inr_mem_disjSum.1 h)
  have vp (Z:ℝ) (z:0≤Z) (n q) (h:q∈hydrogenShells n) : 0≤v Z n q := by
    have := (Finset.mem_filter.1 h).2.2.le
    --> this : q.2.2 + q.1 ≤ n
    simp only [v,bohrLevel,sub_nonneg]; /-> ⊢ -(Z / (↑(q.2.2 + q.1) + 1)) ^ 2 / 2 ≤ -(Z / (↑n + 1)) ^ 2 / 2 -/ gcongr
  have wp : ∀a∈T,0≤w a := by
    rintro (a|a) h
    --> a : ℕ × ℤ × ℕ;  h : Sum.inl a ∈ T  ⊢ 0 ≤ w (Sum.inl a)
    · exact vp 15 (by norm_num) _ _ (Finset.inl_mem_disjSum.1 h)
    --> a : ℕ × ℤ × ℕ;  h : Sum.inr a ∈ T  ⊢ 0 ≤ w (Sum.inr a)
    · exact vp 8 (by norm_num) _ _ (Finset.inr_mem_disjSum.1 h)
  have W : ∑ a∈T,w a=186.5 := by
    simp only [T,Finset.sum_disjSum,sum_hydrogenShells]
    --> ⊢ ∑ l ∈ Finset.range 2, ∑ k ∈ Finset.range (2 * l + 1), ∑ j ∈ Finset.range (2 - l), w (Sum.inl (l, ↑k - ↑l, j)) + ∑ l ∈ Finset.range 1, ∑ k ∈ Finset.range (2 * l + 1), ∑ j ∈ Finset.range (1 - l), w (Sum.inr (l, ↑k - ↑l, j)) = 186.5
    norm_num [w,v,Finset.sum_range_succ,bohrLevel]
  have l := Finset.sum_le_sum fun a h=>mul_le_of_le_one_right (wp a h) (o a h).2
  --> l : ∑ i ∈ T, w i * ∫ (x : Space), f i x ^ 2 ≤ ∑ i ∈ T, w i
  refine le_trans ?_ (filling_squares (e:= -e0) (v:=pot) s (by norm_num) p t (by unfold pot; fun_prop) (fun a h=>(o a h).1) wp fun u hu=>?_)
  --> ⊢ ↑(spinCount 23 12 s) * -e0 - 186.5 ≤ (↑(spinCount 23 12 s) * -e0 - ∑ a ∈ T, w a * ∫ (y : Space), f a y ^ 2) * ∫ (x : Config 23), ψ x ^ 2
  · rw [n]; /-> ⊢ ↑(spinCount 23 12 s) * -e0 - 186.5 ≤ … * 1 -/ linarith
  --> u : Space → ℝ;  hu : Test u
  --> ⊢ -e0 * ∫ (y : Space), u y ^ 2 ≤ form₁ pot u u + ∑ a ∈ T, w a * (∫ (y : Space), f a y * u y) ^ 2
  have a := hydrogen_shells (Z:=15) (by norm_num) (cen 0) 2 (tm smo.1 hu)
  --> a : (bohrLevel 15 2 * ∫ (x : Space), (cc (x.ofLp 2) * u x) ^ 2) - ∑ q ∈ hydrogenShells 2, (bohrLevel 15 2 - bohrLevel 15 (q.2.2 + q.1)) * (∫ (x : Space), hydrogenState 15 q (x - cen 0) * (cc (x.ofLp 2) * u x)) ^ 2 ≤ form₁ (fun x => -15 / ‖x - cen 0‖) (fun x => cc (x.ofLp 2) * u x) fun x => cc (x.ofLp 2) * u x
  have b := hydrogen_shells (Z:=8) (by norm_num) (cen 1) 1 (tm smo.2 hu)
  --> b : (bohrLevel 8 1 * ∫ (x : Space), (ss (x.ofLp 2) * u x) ^ 2) - ∑ q ∈ hydrogenShells 1, (bohrLevel 8 1 - bohrLevel 8 (q.2.2 + q.1)) * (∫ (x : Space), hydrogenState 8 q (x - cen 1) * (ss (x.ofLp 2) * u x)) ^ 2 ≤ form₁ (fun x => -8 / ‖x - cen 1‖) (fun x => ss (x.ofLp 2) * u x) fun x => ss (x.ofLp 2) * u x
  have c := ims hu _ _ rfl rfl
  --> c : (((form₁ (fun x => -15 / ‖x - cen 0‖) (fun x => cc (x.ofLp 2) * u x) fun x => cc (x.ofLp 2) * u x) + form₁ (fun x => -8 / ‖x - cen 1‖) (fun x => ss (x.ofLp 2) * u x) fun x => ss (x.ofLp 2) * u x) + 12.5 * ∫ (x : Space), (cc (x.ofLp 2) * u x) ^ 2) + 8 * ∫ (x : Space), (ss (x.ofLp 2) * u x) ^ 2 ≤ form₁ pot u u + e0 * ∫ (x : Space), u x ^ 2
  simp only [T,Finset.sum_disjSum,w,f,v,Sum.elim_inl,Sum.elim_inr,orb,mul_assoc]
  --> ⊢ -e0 * ∫ (y : Space), u y ^ 2 ≤ form₁ pot u u + (∑ x ∈ hydrogenShells 2, (bohrLevel 15 2 - bohrLevel 15 (x.2.2 + x.1)) * (∫ (y : Space), hydrogenState 15 x (y - cen 0) * (cc (y.ofLp 2) * u y)) ^ 2 + ∑ x ∈ hydrogenShells 1, (bohrLevel 8 1 - bohrLevel 8 (x.2.2 + x.1)) * (∫ (y : Space), hydrogenState 8 x (y - cen 1) * (ss (y.ofLp 2) * u y)) ^ 2)
  rw [show bohrLevel 15 2= -12.5 by norm_num [bohrLevel]] at a ⊢
  --> a : (-12.5 * …) - ∑ q ∈ hydrogenShells 2, (-12.5 - bohrLevel 15 (q.2.2 + q.1)) * … ≤ …
  --> ⊢ -e0 * ∫ (y : Space), u y ^ 2 ≤ form₁ pot u u + (∑ x ∈ hydrogenShells 2, (-12.5 - bohrLevel 15 (x.2.2 + x.1)) * … + …)
  rw [show bohrLevel 8 1= -8 by norm_num [bohrLevel]] at b ⊢
  --> b : (-8 * …) - ∑ q ∈ hydrogenShells 1, (-8 - bohrLevel 8 (q.2.2 + q.1)) * … ≤ …
  --> ⊢ -e0 * ∫ (y : Space), u y ^ 2 ≤ form₁ pot u u + (… + ∑ x ∈ hydrogenShells 1, (-8 - bohrLevel 8 (x.2.2 + x.1)) * …)
  linarith
lemma low {ψ} (h:(molecule 23 12 nuclei).IsState ψ) : mean (pairSum fun r=>1/r) ψ≤(molecule 23 12 nuclei).energy ψ+373+23*e0-120/2.838 := by
  obtain ⟨a,b,p,n⟩ := h
  --> a : ContDiff ℝ (↑⊤) ψ;  b : HasCompactSupport ψ;  p : (molecule 23 12 nuclei).Allowed ψ
  --> n : ∫ (x : Fin 23 → Space), ψ x ^ 2 = 1
  have t : Test ψ := ⟨a,b⟩
  have f := add_spins (fil p t n 0) (fil p t n 1)
  --> f : ↑(spinCount 23 12 0) * -e0 - 186.5 + (↑(spinCount 23 12 1) * -e0 - 186.5) ≤ ∑ i, ((∫ (x : Config 23), gradSqOf i ψ x) / 2 + ∫ (x : Config 23), pot (x i) * ψ x ^ 2)
  have e (x) : (molecule 23 12 nuclei).potential x=pairSum (fun r=>1/r) x+∑ i,pot (x i)+120/2.838 := by
    simp only [molecule,coulomb,pairSum,nr,←pote,Finset.sum_sub_distrib,Finset.sum_neg_distrib]; /-> ⊢ ∑ x_1, ∑ j < x_1, 1 / ‖x x_1 - x j‖ - ∑ x_1, (List.map (fun n => n.1 / ‖x x_1 - n.2‖) nuclei).sum + 120 / 2.838 = ∑ x_1, ∑ j < x_1, 1 / ‖x x_1 - x j‖ + -∑ x_1, (List.map (fun n => n.1 / ‖x x_1 - n.2‖) nuclei).sum + 120 / 2.838 -/ ring
  rw [energy_eq (regular_molecule _ _ _).weight t.trial]
  --> ⊢ mean (pairSum fun r => 1 / r) ψ ≤ (∑ i, (∫ (x : Config 23), gradSqOf i ψ x) / (2 * (molecule 23 12 nuclei).mass i) + ∫ (x : Fin 23 → Space), (molecule 23 12 nuclei).potential x * ψ x ^ 2) + 373 + 23 * e0 - 120 / 2.838
  simp only [e,add_mul,Finset.sum_mul]
  --> ⊢ mean (pairSum fun r => 1 / r) ψ ≤ (… + ∫ (x : Fin 23 → Space), pairSum (fun r => 1 / r) x * ψ x ^ 2 + ∑ i, pot (x i) * ψ x ^ 2 + 120 / 2.838 * ψ x ^ 2) + 373 + 23 * e0 - 120 / 2.838
  have i : Integrable fun x=>pairSum (fun r=>1/r) x*ψ x^2 := by unfold pairSum; /-> ⊢ Integrable (fun x => (∑ i, ∑ j < i, (fun r => 1 / r) ‖x i - x j‖) * ψ x ^ 2) volume -/ fun_prop
  have j (i:Fin 23) : Integrable fun x:Config 23=>pot (x i)*ψ x^2 := by unfold pot; /-> ⊢ Integrable (fun x => (-15 * (1 / ‖x i - cen 0‖) - 8 * (1 / ‖x i - cen 1‖)) * ψ x ^ 2) volume -/ fun_prop
  have k := integrable_finsetSum Finset.univ fun i _=>j i
  --> k : Integrable (fun a => ∑ i, pot (a i) * ψ a ^ 2) volume
  rw [integral_add (by exact i.add k) (by fun_prop),integral_add i k,integral_finsetSum _ fun i _=>j i,integral_const_mul,n]
  --> ⊢ mean (pairSum fun r => 1 / r) ψ ≤ … + (((∫ (a : Fin 23 → Space), pairSum (fun r => 1 / r) a * ψ a ^ 2) + ∑ i, ∫ (a : Config 23), pot (a i) * ψ a ^ 2) + 120 / 2.838 * 1) + 373 + 23 * e0 - 120 / 2.838
  rw [Finset.sum_add_distrib,show spinCount 23 12 0=12 from rfl,show spinCount 23 12 1=11 from rfl] at f
  --> f : ↑12 * -e0 - 186.5 + (↑11 * -e0 - 186.5) ≤ ∑ x, (∫ (x_1 : Config 23), gradSqOf x ψ x_1) / 2 + ∑ x, ∫ (x_1 : Config 23), pot (x_1 x) * ψ x_1 ^ 2
  simp only [molecule,mul_one,mean]; push_cast at f; /-> f : 12 * -e0 - 186.5 + (11 * -e0 - 186.5) ≤ …  ⊢ ∫ (x : Fin 23 → Space), pairSum (fun r => 1 / r) x * ψ x ^ 2 ≤ ∑ x, (∫ (x_1 : Config 23), gradSqOf x ψ x_1) / 2 + (((∫ (x : Fin 23 → Space), pairSum (fun r => 1 / r) x * ψ x ^ 2) + …) + 120 / 2.838) + 373 + 23 * e0 - 120 / 2.838 -/ linarith
end
end

-- Module Main
theorem Facts.Up (h : _root_.Facts) : Up.Facts :=
  ⟨h.1, h.2.1, h.2.2.1, h.2.2.2.1, trivial⟩
section
theorem main : Facts → Claim (0) ∧ ¬Claim (337.34331) := fun h => by
  --> ⊢ Claim 0 ∧ ¬Claim 337.34331
  have k : quantity∈Set.Icc 0 337.3433 := by
    apply (QM.regular_molecule _ _ _).groundValue_mem
    --> ⊢ ∀ᶠ (ψ : QM.Config 23 → ℝ) in QM.nearGround (molecule 23 12 nuclei), mean (pairSum fun r => 1 / r) ψ ∈ Set.Icc 0 337.3433
    filter_upwards [QM.nearGround_state (upp h.Up)] with ψ ⟨a,b⟩
    --> ψ : QM.Config 23 → ℝ;  a : (molecule 23 12 nuclei).IsState ψ
    --> b : (molecule 23 12 nuclei).energy ψ < -415.504
    refine ⟨by unfold mean pairSum; positivity,?_⟩
    --> ⊢ mean (pairSum fun r => 1 / r) ψ ≤ 337.3433
    have := low a
    --> this : mean (pairSum fun r => 1 / r) ψ ≤ (molecule 23 12 nuclei).energy ψ + 373 + 23 * e0 - 120 / 2.838
    unfold e0 at this; /-> this : mean (pairSum fun r => 1 / r) ψ ≤ (molecule 23 12 nuclei).energy ψ + 373 + 23 * (36707 / 2000) - 120 / 2.838 -/ linarith
  exact ⟨k.1,fun c=>by unfold Claim at c; /-> c : 337.34331 ≤ quantity  ⊢ False -/ linarith [k.2]⟩
end
```
